# Be₂Li₃H₂: electron repulsion: bounds proved in Lean

## Problem

I want rigorous lower and upper bounds on the electrons' repulsion energy in the ground state of the cluster Be₂Li₃H₂. That is the mean of 1/rᵢⱼ summed over the pairs of electrons, in hartree. The Hamiltonian is the nonrelativistic Coulomb one, with fixed point nuclei, whose positions the Lean file below gives in bohr. If the lowest level is degenerate, I want the least value over its real wave functions.

## Result

The exact value is between 5.455 and 82.128. The bounds differ by 93% of the upper one.

## The claim in Lean 4

```lean
import Mathlib

open MeasureTheory

abbrev Space := EuclideanSpace ℝ (Fin 3)

/-- `N` quantum particles: their masses, their potential energy, and a condition on their wave function. -/
structure Particles (N : ℕ) where
  mass : Fin N → ℝ
  potential : (Fin N → Space) → ℝ
  Allowed : ((Fin N → Space) → ℝ) → Prop

def Particles.IsState {N : ℕ} (S : Particles N) (ψ : (Fin N → Space) → ℝ) : Prop :=
  ContDiff ℝ (⊤ : ℕ∞) ψ ∧ HasCompactSupport ψ ∧ S.Allowed ψ ∧ ∫ x, ψ x ^ 2 = 1

noncomputable def kinetic {N : ℕ} (mass : Fin N → ℝ) (ψ : (Fin N → Space) → ℝ)
    (x : Fin N → Space) : ℝ :=
  ∑ i, ∑ k, fderiv ℝ ψ x (Pi.single i (EuclideanSpace.single k 1)) ^ 2 / (2 * mass i)

noncomputable def Particles.energy {N : ℕ} (S : Particles N) (ψ : (Fin N → Space) → ℝ) : ℝ :=
  ∫ x, (kinetic S.mass ψ x + S.potential x * ψ x ^ 2)

noncomputable def Particles.groundEnergy {N : ℕ} (S : Particles N) : ℝ :=
  sInf (S.energy '' {ψ | S.IsState ψ})

/-- The Pauli principle for electrons, of which the first `up` have spin up and the rest spin down. -/
def Pauli {N : ℕ} (up : ℕ) (ψ : (Fin N → Space) → ℝ) : Prop :=
  ∀ i j : Fin N, i ≠ j → (i.val < up ↔ j.val < up) → ∀ x, ψ (x ∘ Equiv.swap i j) = -ψ x

/-- The Coulomb energy of electrons at `x`, among nuclei given as (charge, position). -/
noncomputable def coulomb {N : ℕ} (nuclei : List (ℝ × Space)) (x : Fin N → Space) : ℝ :=
  ∑ i, ((∑ j ∈ Finset.Iio i, 1 / ‖x i - x j‖) - (nuclei.map fun n => n.1 / ‖x i - n.2‖).sum)

/-- The Coulomb repulsion of the nuclei, with each pair counted once. -/
noncomputable def nuclearRepulsion : List (ℝ × Space) → ℝ
  | [] => 0
  | n :: rest => (rest.map fun m => n.1 * m.1 / ‖n.2 - m.2‖).sum + nuclearRepulsion rest

/-- `N` electrons, `up` of them with spin up, among fixed nuclei. -/
noncomputable def molecule (N up : ℕ) (nuclei : List (ℝ × Space)) : Particles N where
  mass _ := 1
  potential x := coulomb nuclei x + nuclearRepulsion nuclei
  Allowed := Pauli up

/-- The same particles, with a further condition on their wave function. -/
def Particles.restrict {N : ℕ} (S : Particles N) (P : ((Fin N → Space) → ℝ) → Prop) : Particles N :=
  { S with Allowed := fun ψ => S.Allowed ψ ∧ P ψ }

/-- The same particles, with `V` added to their potential energy. -/
def Particles.perturb {N : ℕ} (S : Particles N) (V : (Fin N → Space) → ℝ) : Particles N :=
  { S with potential := fun x => S.potential x + V x }

/-- The energy levels, by the min-max principle. They are counted from 0, with multiplicity. -/
noncomputable def Particles.level {N : ℕ} (S : Particles N) (k : ℕ) : ℝ :=
  sInf {E | ∃ ψ : Fin (k + 1) → (Fin N → Space) → ℝ, ∀ c : Fin (k + 1) → ℝ, ∑ a, c a ^ 2 = 1 →
    S.IsState (∑ a, c a • ψ a) ∧ S.energy (∑ a, c a • ψ a) ≤ E}

noncomputable def mean {N : ℕ} (f ψ : (Fin N → Space) → ℝ) : ℝ :=
  ∫ x, f x * ψ x ^ 2

/-- The value of `A` in the ground state, or its least value if there are several: the lower limit of
`A ψ` as the energy of `ψ` tends to the lowest. -/
noncomputable def Particles.groundValue {N : ℕ} (S : Particles N) (A : ((Fin N → Space) → ℝ) → ℝ) : ℝ :=
  sSup {a | ∃ ε > 0, ∀ ψ, S.IsState ψ → S.energy ψ ≤ S.groundEnergy + ε → a ≤ A ψ}

/-- The sum of `g` of the distance over the pairs of electrons, with each pair counted once. -/
noncomputable def pairSum {N : ℕ} (g : ℝ → ℝ) (x : Fin N → Space) : ℝ :=
  ∑ i, ∑ j ∈ Finset.Iio i, g ‖x i - x j‖

noncomputable def nuclei : List (ℝ × Space) :=
  [(4, !₂[-1.761, -1.282, -1.934]), (4, !₂[-1.761, -1.282, 1.934]), (3, !₂[2.909, 0.175, 2.345]),
   (3, !₂[-2.876, 2.616, 0]), (3, !₂[2.909, 0.175, -2.345]), (1, !₂[0.135, 1.107, 0]),
   (1, !₂[5.128, 0.256, 0])]

noncomputable def quantity : ℝ :=
  (molecule 19 10 nuclei).groundValue (mean (pairSum fun r => 1 / r))

def Claim (bound : ℝ) : Prop :=
  bound ≤ quantity
```

## Numerical facts

These assertions were checked in ball arithmetic. The proof assumes them, as the proposition `Facts` about exact real numbers, with their definitions in the namespace `Numerics`. A body of `...` stands for an array in the certificate.

```python
# Left out here: 73 repetitive lines, which define qm_gauss_derivative, qm_gauss_coefficient, qm_boys_down, qm_hermite_coulomb, qm_expansion, qm_product, qm_overlap, qm_slopes, qm_triple, ga, gA, gz and more.

def bY(i: Nat, j: Nat) -> Real: ...
def bC(i: Nat, j: Nat) -> Real: ...
def nZ(a: Nat) -> Real:
    return (real(4) if a==0 else real(4) if a==1 else real(3) if a==2 else real(3) if a==3 else real(3) if a==4 else real(1) if a==5 else real(1))
def nX(a: Nat,k: Nat) -> Real:
    return ((real(-1.761) if k==0 else real(-1.282) if k==1 else real(-1.934)) if a==0 else (real(-1.761) if k==0 else real(-1.282) if k==1 else real(1.934)) if a==1 else (real(2.909) if k==0 else real(0.175) if k==1 else real(2.345)) if a==2 else (real(-2.876) if k==0 else real(2.616) if k==1 else real(0)) if a==3 else (real(2.909) if k==0 else real(0.175) if k==1 else real(-2.345)) if a==4 else (real(0.135) if k==0 else real(1.107) if k==1 else real(0)) if a==5 else (real(5.128) if k==0 else real(0.256) if k==1 else real(0)))
UU=-83.4236
LO=5.455
HI=82.128
def bS(p: Nat,q: Nat) -> Real:
    return prod(qm_overlap(be(p),bY(p,k),0,be(q),bY(q,k),0) for k in range(3))
@table(58,58)
def bK(p: Nat,q: Nat) -> Real:
    return prod(qm_product(be(p),bY(p,k),0,be(q),bY(q,k),0,0) for k in range(3))
@table(58,58,3)
def bP(p: Nat,q: Nat,k: Nat) -> Real:
    return (be(p)*bY(p,k)+be(q)*bY(q,k))/(be(p)+be(q))
def bH(p: Nat,q: Nat) -> Real:
    return sum(prod(qm_slopes(be(p),bY(p,j),0,be(q),bY(q,j),0) if j==k else qm_overlap(be(p),bY(p,j),0,be(q),bY(q,j),0) for j in range(3))/2 for k in range(3))-sum(nZ(a)*(2*pi/(be(p)+be(q))*bK(p,q)*boys(0,(be(p)+be(q))*sum((bP(p,q,k)-nX(a,k))**2 for k in range(3)))) for a in range(7))
def bF(a: Real,b: Real,d: Real) -> Real:
    return 2*pi**2*sqrt(pi/(a+b))/(a*b)*boys(0,a*b/(a+b)*d)
def bG(p: Nat,q: Nat,r: Nat,s: Nat) -> Real:
    return bK(p,q)*bK(r,s)*bF(be(p)+be(q),be(r)+be(s),sum((bP(p,q,k)-bP(r,s,k))**2 for k in range(3)))
@table(10,10)
def bW(i: Nat,j: Nat) -> Real:
    return sum(bC(j,p)*sum(bS(p,q)*bC(i,q) for q in range(58)) for p in range(58))-sum(bW(k,j)*bW(k,i)/bW(k,k) for k in range(i))
@table(10,58)
def bU(i: Nat,p: Nat) -> Real:
    return (bC(i,p)-sum(bW(k,i)/sqrt(bW(k,k))*bU(k,p) for k in range(i)))/sqrt(bW(i,i))
@table(11,58,58)
def bD(n: Nat,p: Nat,q: Nat) -> Real:
    return sum(bU(i,p)*bU(i,q) for i in range(n))
EE=sum((bD(10,p,q)+bD(9,p,q))*bH(p,q) for p in range(58) for q in range(58))+sum(((bD(10,p,q)+bD(9,p,q))*(bD(10,r,s)+bD(9,r,s))-bD(10,p,s)*bD(10,q,r)-bD(9,p,s)*bD(9,q,r))*bG(p,q,r,s) for p in range(58) for q in range(58) for r in range(58) for s in range(58))/2
def wE(t: Nat,a: Nat,r: Real) -> Real:
    return gA(t,a)*exp(-ga(t,a)*r**2)**2
def wP(t: Nat,a: Nat,r: Real) -> Real:
    return gz(t,a)**2/2-gw(t,a)+3*ga(t,a)-2*ga(t,a)**2*r**2
def mx(n: Real,l: Real,h: Real) -> Real:
    return max(n/l,n/h)
def wB(t: Nat,a: Nat,l: Real,h: Real) -> Real:
    return (mx(nZ(a)-gz(t,a)*wE(t,a,h),l,h) if 0.00001<l else 2*ga(t,a)*nZ(a)*h)+max(wE(t,a,l)*wP(t,a,l),wE(t,a,h)*wP(t,a,l))
def dN(a: Nat,x: Real,y: Real,z: Real) -> Real:
    return sqrt((x-nX(a,0))**2+(y-nX(a,1))**2+(z-nX(a,2))**2)
def dC(t: Nat,a: Nat,x: Real,y: Real,z: Real) -> Real:
    return sqrt((x-cp(t,a,0))**2+(y-cp(t,a,1))**2+(z-cp(t,a,2))**2)
def sf(m: Real,r: Real) -> Real:
    return 2*m/sqrt(pi)*boys(0,m**2*r**2)
def t1(t: Nat,x: Real,y: Real,z: Real,h: Real) -> Real:
    return sum(wE(t,a,max(0,dN(a,x,y,z)-h)) for a in range(7))
def t2(t: Nat,x: Real,y: Real,z: Real,h: Real) -> Real:
    return sum(wB(t,a,max(0,dN(a,x,y,z)-h),dN(a,x,y,z)+h) for a in range(7))-gl(t)*max(1/sqrt(2*pi*gs(t)),sum(cq(t,a)*sf(1/sqrt(gs(t)+cv(t,a)),dC(t,a,x,y,z)+h) for a in range(8)))
def tree(t: Nat,d: Nat,x: Real,y: Real,z: Real,h: Real) -> Nat:
    return 1 if d==0 else 0 if t1(t,x,y,z,1.733*h)<=1 and t2(t,x,y,z,1.733*h)<=ge(t) else sum(tree(t,d-1,x+(real(i)-0.5)*h,y+(real(j)-0.5)*h,z+(real(k)-0.5)*h,h/2) for i in range(2) for j in range(2) for k in range(2))
def cD(t: Nat) -> Real:
    return 19*(1/sqrt(2*pi*gs(t)))+sum(cq(t,a)*sf(1/sqrt(cv(t,a)+cv(t,b)),dC(t,b,cp(t,a,0),cp(t,a,1),cp(t,a,2)))*cq(t,b) for a in range(8) for b in range(8))/2
def LL(t: Nat) -> Real:
    return -19*ge(t)-2*sum(gA(t,a)*gw(t,a) for a in range(7))-gl(t)*cD(t)
assert all(0<ga(t,a) and 0<gA(t,a) and 0<gz(t,a) and 0<=gw(t,a) and gw(t,a)<=3*gz(t,a)**2/8 and 0<=nZ(a) and nZ(a)<=gz(t,a)*gA(t,a) and dN(a,0,0,0)<=14 for t in range(2) for a in range(7))
assert all(0<=cq(t,a) and 0<cv(t,a) for t in range(2) for a in range(8))
assert all(0<=gl(t) and 0<gs(t) and sum(wE(t,a,4082) for a in range(7))<=1 and sum(nZ(a)/4082+wE(t,a,4082)*wP(t,a,0) for a in range(7))-gl(t)*(1/sqrt(2*pi*gs(t)))<=ge(t) and tree(t,28,0,0,0,4096)==0 for t in range(2))
assert all(0<be(p) for p in range(58))
assert all(0<bW(i,i) for i in range(10))
assert EE<UU and gl(0)==0 and 1<gl(1) and UU+(gl(1)-1)*LO<=LL(1) and UU-(HI-0.0001)<=LL(0)
```

The certificate's arrays, by value or by size: ga: 2 × 7; gA: 2 × 7; gz: 2 × 7; gw: 2 × 7; ge = [6.838221541417773, -0.23840540389137885]; gl = [0.0, 4.1635142426705745]; gs = [0.6, 3.717105972336074]; cq: 2 × 8; cv: 2 × 8; cp: 2 × 8 × 3; be: 58; bY: 58 × 3; bC: 10 × 58.

## Proof

Comments that start with `-->` or `/->` are Lean's own output: what is new in the first goal and its hypotheses before the next tactic, apart from very long entries. In them, … is a subterm that hasn't changed since that goal or hypothesis was last shown.

```lean
-- Left out here: 1359 repetitive declarations (Config, unit, unitOf, …, nuc).
section
open QM Numerics Finset
noncomputable def bb (p:ℕ):=gto (be p) !₂[bY p 0,bY p 1,bY p 2] 0
lemma hc0 (p:ℝ) (X:Space):hermiteCoulomb 0 p ![0,0,0] X=boys 0 (p*‖X‖^2):=by
  have z (p x):qm_gauss_derivative 0 p x=1:=by rw [qm_gauss_derivative];simp
  simp [hermiteCoulomb,boys,hermiteGauss,Fin.prod_univ_three,z]
  congr 1;ext w;ring_nf
lemma upp (H:B.Facts):(molecule 19 10 nuclei).groundEnergy<nuclearRepulsion nuclei+UU:=by
  obtain ⟨-,-,-,b,w,⟨e,-⟩,-⟩:=H
  --> b : ∀ p < 58, 0 < be p;  w : ∀ i < 10, 0 < bW i i;  e : EE < UU
  have T (p) (h:p<58):Trial (bb p):=trial_gto (b p h)
  have O:Orbitals 10 (combine 58 bb bU):=by
    refine orbitals_of_gramSchmidt T bS bC bW (fun p hp q hq=>?_) (fun j _ i _=>?_) (fun i p=>?_) w
    --> p : ℕ;  hp : p < 58;  q : ℕ;  hq : q < 58  ⊢ ∫ (y : Space), bb p y * bb q y = bS p q
    · rw [bb,bb,gto_overlap (add_pos (b p hp) (b q hq))];/-> ⊢ ∏ k, qm_overlap (be p) (!₂[bY p 0, bY p 1, bY p 2].ofLp k) (0 k) (be q) (!₂[bY q 0, bY q 1, bY q 2].ofLp k) (0 k) = bS p q -/ simp [bS,Fin.prod_univ_three,prod_range_succ]
    --> j : ℕ;  x✝¹ : j < 10;  i : ℕ;  x✝ : i ≤ j
    --> ⊢ bW i j = ∑ p ∈ range 58, bC j p * ∑ q ∈ range 58, bS p q * bC i q - ∑ k ∈ range i, bW k j * bW k i / bW k k
    · rw [bW]
    --> i p : ℕ  ⊢ bU i p = (bC i p - ∑ k ∈ range i, bW k i / √(bW k k) * bU k p) / √(bW i i)
    · rw [bU]
  have O':Orbitals 9 (combine 58 bb bU):=⟨fun i h=>O.1 i (by omega),fun i h j k=>O.2 i (by omega) j (by omega)⟩
  obtain ⟨s1,s2,s3⟩:=occupy_spec (N:=19) O O' rfl
  --> s1 : Trial (occupy 19 10 (combine 58 bb bU) (combine 58 bb bU))
  --> s2 : Pauli 10 (occupy 19 10 (combine 58 bb bU) (combine 58 bb bU))
  --> s3 : ∫ (x : Config 19), occupy 19 10 (combine 58 bb bU) (combine 58 bb bU) x ^ 2 = 1
  apply (regular_molecule 19 10 nuclei).groundEnergy_lt ((smoothable_pauli 10).admits s1 s2)
  --> ⊢ (molecule 19 10 nuclei).energy (occupy 19 10 (combine 58 bb bU) (combine 58 bb bU)) < (nuclearRepulsion nuclei + UU) * ∫ (x : Config 19), occupy 19 10 (combine 58 bb bU) (combine 58 bb bU) x ^ 2
  rw [s3,mul_one,←form_self,(elements_molecule 19 10 nuclei).density (P:=bD 10) (Q:=bD 9) T O O' rfl (fun _ _=>rfl) (fun _ _=>rfl),add_assoc,add_lt_add_iff_left]
  --> ⊢ ∑ p ∈ range 58, ∑ q ∈ range 58, (bD 10 p q + bD 9 p q) * form₁ (fun y => -(List.map (fun n => n.1 / ‖y - n.2‖) nuclei).sum) (bb p) (bb q) + (∑ p ∈ range 58, ∑ q ∈ range 58, ∑ r ∈ range 58, ∑ s ∈ range 58, ((bD 10 p q + bD 9 p q) * (bD 10 r s + bD 9 r s) - bD 10 p s * bD 10 q r - bD 9 p s * bD 9 q r) * ∫ (y : Space) (z : Space), (bb p * bb q) y * (bb r * bb s) z / ‖y - z‖) / 2 < UU
  refine lt_of_eq_of_lt ?_ e
  --> ⊢ ∑ p ∈ range 58, ∑ q ∈ range 58, (bD 10 p q + bD 9 p q) * form₁ (fun y => -(List.map (fun n => n.1 / ‖y - n.2‖) nuclei).sum) (bb p) (bb q) + (∑ p ∈ range 58, ∑ q ∈ range 58, ∑ r ∈ range 58, ∑ s ∈ range 58, ((bD 10 p q + bD 9 p q) * (bD 10 r s + bD 9 r s) - bD 10 p s * bD 10 q r - bD 9 p s * bD 9 q r) * ∫ (y : Space) (z : Space), (bb p * bb q) y * (bb r * bb s) z / ‖y - z‖) / 2 = EE
  have z {p q} (hp:p∈range 58) (hq:q∈range 58):=add_pos (b p (mem_range.1 hp)) (b q (mem_range.1 hq))
  --> z : ∀ {p q : ℕ}, p ∈ range 58 → q ∈ range 58 → 0 < be p + be q
  unfold EE
  --> ⊢ … = ∑ p ∈ range 58, ∑ q ∈ range 58, (bD 10 p q + bD 9 p q) * bH p q + (∑ p ∈ range 58, ∑ q ∈ range 58, ∑ r ∈ range 58, ∑ s ∈ range 58, ((bD 10 p q + bD 9 p q) * (bD 10 r s + bD 9 r s) - bD 10 p s * bD 10 q r - bD 9 p s * bD 9 q r) * bG p q r s) / 2
  refine congrArg₂ (·+·) (sum_congr rfl fun p hp=>sum_congr rfl fun q hq=>congrArg _ ?_) (congrArg (·/(2:ℝ)) (sum_congr rfl fun p hp=>sum_congr rfl fun q hq=>sum_congr rfl fun r hr=>sum_congr rfl fun s hs=>congrArg _ ?_))
  --> p : ℕ;  hp : p ∈ range 58;  q : ℕ;  hq : q ∈ range 58
  --> ⊢ form₁ (fun y => -(List.map (fun n => n.1 / ‖y - n.2‖) nuclei).sum) (bb p) (bb q) = bH p q
  · have tp:=T p (mem_range.1 hp)
    --> tp : Trial (bb p)
    have tq:=T q (mem_range.1 hq)
    --> tq : Trial (bb q)
    simp only [nuc,sum_nucleiOf]
    --> ⊢ form₁ (fun y => -∑ x ∈ range 7, nZ x / ‖y - !₂[nX x 0, nX x 1, nX x 2]‖) (bb p) (bb q) = bH p q
    rw [form₁_eq (by fun_prop) tp tq]
    --> ⊢ ∑ k, (∫ (x : Space), pd (unit k) (bb p) x * pd (unit k) (bb q) x) / 2 + ∫ (x : Space), (-∑ x_1 ∈ range 7, nZ x_1 / ‖x - !₂[nX x_1 0, nX x_1 1, nX x_1 2]‖) * (bb p x * bb q x) = bH p q
    simp only [neg_mul,integral_neg,sum_mul]
    --> ⊢ … + -∫ (a : Space), ∑ i ∈ range 7, nZ i / ‖a - !₂[nX i 0, nX i 1, nX i 2]‖ * (bb p a * bb q a) = bH p q
    rw [integral_finsetSum _ (by intros;/-> a✝ : i✝ ∈ range 7  ⊢ Integrable (fun a => nZ i✝ / ‖a - !₂[nX i✝ 0, nX i✝ 1, nX i✝ 2]‖ * (bb p a * bb q a)) volume -/ fun_prop)]
    --> ⊢ … + -∑ i ∈ range 7, ∫ (a : Space), … = bH p q
    simp only [div_eq_mul_one_div (nZ _),mul_assoc,integral_const_mul,bb,gto_slopes (z hp hq),gto_coulomb (z hp hq)]
    rw [bH,←sub_eq_add_neg]
    refine congrArg₂ (·-·) ?_ (sum_congr rfl fun a _=>congrArg _ ?_)
    --> ⊢ ∑ x, (∏ x_1, if x_1 = x then qm_slopes (be p) (![bY p 0, bY p 1, bY p 2] x_1) (0 x_1) (be q) (![bY q 0, bY q 1, bY q 2] x_1) (0 x_1) else qm_overlap (be p) (![bY p 0, bY p 1, bY p 2] x_1) (0 x_1) (be q) (![bY q 0, bY q 1, bY q 2] x_1) (0 x_1)) / 2 = ∑ k ∈ range 3, (∏ j ∈ range 3, if j = k then qm_slopes (be p) (bY p j) 0 (be q) (bY q j) 0 else qm_overlap (be p) (bY p j) 0 (be q) (bY q j) 0) / 2
    · simp only [Fin.sum_univ_three,Fin.prod_univ_three,sum_range_succ,prod_range_succ];simp
    --> a : ℕ;  x✝ : a ∈ range 7
    --> ⊢ (2 * Real.pi / (be p + be q) * hermiteSum (be p) !₂[bY p 0, bY p 1, bY p 2] 0 (be q) !₂[bY q 0, bY q 1, bY q 2] 0 fun t => hermiteCoulomb 0 (be p + be q) t (productCentre (be p) !₂[bY p 0, bY p 1, bY p 2] (be q) !₂[bY q 0, bY q 1, bY q 2] - !₂[nX a 0, nX a 1, nX a 2])) = 2 * Real.pi / (be p + be q) * bK p q * boys 0 ((be p + be q) * ∑ k ∈ range 3, (bP p q k - nX a k) ^ 2)
    · simp [hermiteSum,hc0,EuclideanSpace.real_norm_sq_eq,productCentre,Fin.sum_univ_three,sum_range_succ,prod_range_succ,bK,bP];ring
  --> p : ℕ;  hp : p ∈ range 58;  q : ℕ;  hq : q ∈ range 58;  r : ℕ;  hr : r ∈ range 58;  s : ℕ
  --> hs : s ∈ range 58
  --> ⊢ ∫ (y : Space) (z : Space), (bb p * bb q) y * (bb r * bb s) z / ‖y - z‖ = bG p q r s
  · simp only [Pi.mul_apply,bb]
    --> ⊢ ∫ (y : Space) (z : Space), gto (be p) !₂[bY p 0, bY p 1, bY p 2] 0 y * gto (be q) !₂[bY q 0, bY q 1, bY q 2] 0 y * (gto (be r) !₂[bY r 0, bY r 1, bY r 2] 0 z * gto (be s) !₂[bY s 0, bY s 1, bY s 2] 0 z) / ‖y - z‖ = bG p q r s
    rw [gto_repulsion (z hp hq) (z hr hs)]
    simp [hermiteSum,hc0,EuclideanSpace.real_norm_sq_eq,productCentre,Fin.sum_univ_three,sum_range_succ,prod_range_succ,bK,bP,bG,bF];ring
end

-- Module L
section
open QM Numerics Finset
lemma hyd {z w:ℝ} (hz:0<z) (h0:0≤w) (h1:w≤3*z^2/8) (c:Space) : ∃ f:Space→ℝ, Trial f ∧ ∫ x,f x^2=1 ∧ ∀ u,Test u → (w-z^2/2)*(∫ x,u x^2) ≤ form₁ (fun x => -z/‖x-c‖) u u+w*(∫ x,f x*u x)^2 := by
  have m:((0,0,0):ℕ×ℤ×ℕ)∈hydrogenShells 1:=by simp [hydrogenShells]
  have T:Trial fun x=>hydrogenState z (0,0,0) (x-c):=by
    simp only [hydrogenState_zero hz]; /-> ⊢ Trial fun x => √(z ^ 3 / Real.pi) * Real.exp (-z * ‖x - c‖) -/ fun_prop (disch:=positivity)
  have N:∫ x,hydrogenState z (0,0,0) (x-c)^2=1:=by
    rw [integral_sub_right_eq_self (fun x=>hydrogenState z (0,0,0) x^2)]
    --> ⊢ ∫ (x : Space), hydrogenState z (0, 0, 0) x ^ 2 ∂volume = 1
    simpa [sq] using hydrogenState_orthonormal hz m m
  refine ⟨_,T,N,fun u hu=>?_⟩
  --> u : Space → ℝ;  hu : Test u
  --> ⊢ … ≤ form₁ (fun x => -z / ‖x - c‖) u u + w * (∫ (x : Space), hydrogenState z (0, 0, 0) (x - c) * u x) ^ 2
  have a:=cauchy_schwarz (μ:=volume) T.memLp hu.trial.memLp
  --> a : (∫ (x : Space), hydrogenState z (0, 0, 0) (x - c) * u x) ^ 2 ≤ (∫ (x : Space), hydrogenState z (0, 0, 0) (x - c) ^ 2) * ∫ (x : Space), u x ^ 2
  rw [N] at a
  --> a : (∫ (x : Space), hydrogenState z (0, 0, 0) (x - c) * u x) ^ 2 ≤ 1 * ∫ (x : Space), u x ^ 2
  have b:=hydrogen_gap hz c hu
  --> b : (-z ^ 2 / 8 * ∫ (x : Space), u x ^ 2) - 3 * z ^ 5 / (8 * Real.pi) * (∫ (x : Space), Real.exp (-z * ‖x - c‖) * u x) ^ 2 ≤ form₁ (fun x => -z / ‖x - c‖) u u
  have e:3*z^5/(8*Real.pi)*(∫ x,Real.exp (-z*‖x-c‖)*u x)^2=3*z^2/8*(∫ x,hydrogenState z (0,0,0) (x-c)*u x)^2:=by
    simp only [hydrogenState_zero hz,mul_assoc,integral_const_mul,mul_pow]
    --> ⊢ … = 3 * z ^ 2 / 8 * (√(z ^ 3 / Real.pi) ^ 2 * (∫ (a : Space), Real.exp (-z * ‖a - c‖) * u a) ^ 2)
    rw [Real.sq_sqrt (by positivity)];/-> ⊢ … = 3 * z ^ 2 / 8 * (z ^ 3 / Real.pi * …) -/ ring
  nlinarith [mul_le_mul_of_nonneg_left a (sub_nonneg.2 h1)]
lemma ibp {a:ℝ} (c:Space) {u:Space→ℝ} (hu:Test u) : Test (fun x=>Real.exp (-a*‖x-c‖^2)*u x) ∧
 (∫ x,gradSq (fun x=>Real.exp (-a*‖x-c‖^2)*u x) x+(4*a^2*‖x-c‖^2-6*a)*(Real.exp (-a*‖x-c‖^2)*u x)^2-Real.exp (-a*‖x-c‖^2)^2*gradSq u x)=0 := by
  have n:ContDiff ℝ (⊤:ℕ∞) fun x:Space=>‖x-c‖^2:=(contDiff_id.sub contDiff_const).norm_sq ℝ
  obtain ⟨g,e⟩:∃ g:Space→ℝ,∀ x,Real.exp (-a*‖x-c‖^2)=g x:=⟨_,fun _=>rfl⟩
  have s:ContDiff ℝ (⊤:ℕ∞) g:=by rw [←funext e];/-> ⊢ ContDiff ℝ ↑⊤ fun x => Real.exp (-a * ‖x - c‖ ^ 2) -/ exact (contDiff_const.mul n).exp
  have p (k x):pd (unit k) g x= -2*a*(x k-c k)*g x:=by
    rw [←funext e,pd_exp ((n.differentiable (by simp) x).const_mul _),pd_const_mul,pd_norm_sq];/-> ⊢ Real.exp (-a * ‖x - c‖ ^ 2) * (-a * (2 * (x.ofLp k - c.ofLp k))) = -2 * a * (x.ofLp k - c.ofLp k) * (fun x => Real.exp (-a * ‖x - c‖ ^ 2)) x -/ ring
  simp only [e]
  --> ⊢ (Test fun x => g x * u x) ∧ ∫ (x : Space), gradSq (fun x => g x * u x) x + (4 * a ^ 2 * ‖x - c‖ ^ 2 - 6 * a) * (g x * u x) ^ 2 - g x ^ 2 * gradSq u x = 0
  have T:Test fun x=>g x*u x:=⟨s.mul hu.smooth,hu.compact.mul_left⟩
  have d:=s.differentiable (by simp)
  --> d : Differentiable ℝ g
  have d':=hu.smooth.differentiable (by simp)
  --> d' : Differentiable ℝ u
  have F (k:Fin 3):Test fun x=>(x k-c k)*((g x*u x)*(g x*u x)):=⟨ContDiff.mul (by fun_prop) (T.smooth.mul T.smooth),T.compact.mul_left.mul_left⟩
  have Z:∫ x,2*a*∑ k,pd (unit k) (fun x=>(x k-c k)*((g x*u x)*(g x*u x))) x=0:=by
    rw [integral_const_mul,integral_finsetSum _ fun k _=>((F k).pd _).trial.integrable,sum_eq_zero fun k _=>integral_pd (F k).trial _,mul_zero]
  refine ⟨T,?_⟩
  --> ⊢ ∫ (x : Space), gradSq (fun x => g x * u x) x + (4 * a ^ 2 * ‖x - c‖ ^ 2 - 6 * a) * (g x * u x) ^ 2 - g x ^ 2 * gradSq u x = 0
  rw [←neg_eq_zero,←integral_neg,←Z]
  --> ⊢ ∫ (a_1 : Space), -(gradSq (fun x => g x * u x) a_1 + (4 * a ^ 2 * ‖a_1 - c‖ ^ 2 - 6 * a) * (g a_1 * u a_1) ^ 2 - g a_1 ^ 2 * gradSq u a_1) = ∫ (x : Space), 2 * a * ∑ k, pd (unit k) (fun x => (x.ofLp k - c.ofLp k) * (g x * u x * (g x * u x))) x
  congr 1;ext x
  --> x : Space
  --> ⊢ -(gradSq (fun x => g x * u x) x + (4 * a ^ 2 * ‖x - c‖ ^ 2 - 6 * a) * (g x * u x) ^ 2 - g x ^ 2 * gradSq u x) = …
  simp (disch:=fun_prop) only [gradSq,pd_mul,pd_sub,pd_const,pd_coord,p,if_true]
  --> ⊢ -(∑ x_1, (-2 * a * (x.ofLp x_1 - c.ofLp x_1) * g x * u x + g x * pd (unit x_1) u x) ^ 2 + … - g x ^ 2 * ∑ k, pd (unit k) u x ^ 2) = 2 * a * ∑ x_1, ((1 - 0) * (g x * u x * (g x * u x)) + (x.ofLp x_1 - c.ofLp x_1) * ((-2 * a * (x.ofLp x_1 - c.ofLp x_1) * g x * u x + g x * pd (unit x_1) u x) * (g x * u x) + g x * u x * (-2 * a * (x.ofLp x_1 - c.ofLp x_1) * g x * u x + g x * pd (unit x_1) u x)))
  simp only [EuclideanSpace.real_norm_sq_eq,Fin.sum_univ_three,PiLp.sub_apply];ring
noncomputable def cN (a:ℕ):Space:=!₂[nX a 0,nX a 1,nX a 2]
lemma loc (H:B.Facts) {t} (ht:t<2) (a) (ha:a<7):∃ f:Space→ℝ,Rapid f ∧ ∫ x,f x^2≤1 ∧ ∀ u,Test u→
 let I:=fun x=>wE t a ‖x-cN a‖*(gradSq u x/2+(wP t a ‖x-cN a‖-gz t a/‖x-cN a‖)*u x^2)
 Integrable I ∧ 0≤(∫ x,I x)+gA t a*gw t a*(∫ x,f x*u x)^2:=by
  obtain ⟨h1,h2,h3,h4,h5,-⟩:=H.1 t ht a ha
  --> h1 : 0 < ga t a;  h2 : 0 < gA t a;  h3 : 0 < gz t a;  h4 : 0 ≤ gw t a
  --> h5 : gw t a ≤ 3 * gz t a ^ 2 / 8
  generalize cN a=c
  --> c : Space
  --> ⊢ ∃ f, Rapid f ∧ ∫ (x : Space), f x ^ 2 ≤ 1 ∧ ∀ (u : Space → ℝ), Test u → let I := fun x => wE t a ‖x - c‖ * (gradSq u x / 2 + (wP t a ‖x - c‖ - gz t a / ‖x - c‖) * u x ^ 2); …
  obtain ⟨f,T,N,h⟩:=hyd h3 h4 h5 c
  --> f : Space → ℝ;  T : Trial f;  N : ∫ (x : Space), f x ^ 2 = 1
  --> h : ∀ (u : Space → ℝ), Test u → (gw t a - gz t a ^ 2 / 2) * ∫ (x : Space), u x ^ 2 ≤ form₁ (fun x => -gz t a / ‖x - c‖) u u + gw t a * (∫ (x : Space), f x * u x) ^ 2
  obtain ⟨g,e⟩:∃ g:Space→ℝ,∀ x,Real.exp (-ga t a*‖x-c‖^2)=g x:=⟨_,fun _=>rfl⟩
  have G:Trial g:=by rw [←funext e];/-> ⊢ Trial fun x => Real.exp (-ga t a * ‖x - c‖ ^ 2) -/ fun_prop (disch:=positivity)
  refine ⟨fun x=>f x*g x,by fun_prop,?_,fun u hu=>?_⟩
  --> ⊢ ∫ (x : Space), (fun x => f x * g x) x ^ 2 ≤ 1
  · rw [←N];refine integral_mono (by fun_prop) (by fun_prop) fun x=>?_
    --> x : Space  ⊢ (fun x => f x * g x) x ^ 2 ≤ f x ^ 2
    simp only [mul_pow,←e]
    --> ⊢ f x ^ 2 * Real.exp (-ga t a * ‖x - c‖ ^ 2) ^ 2 ≤ f x ^ 2
    exact mul_le_of_le_one_right (sq_nonneg _) (pow_le_one₀ (by positivity) (Real.exp_le_one_iff.2 (by nlinarith [sq_nonneg ‖x-c‖])))
  --> u : Space → ℝ;  hu : Test u
  --> ⊢ let I := …; Integrable I volume ∧ 0 ≤ (∫ (x : Space), I x) + gA t a * gw t a * (∫ (x : Space), (fun x => f x * g x) x * u x) ^ 2
  obtain ⟨S,i⟩:=ibp (a:=ga t a) c hu
  --> S : Test fun x => Real.exp (-ga t a * ‖x - c‖ ^ 2) * u x
  --> i : ∫ (x : Space), gradSq (fun x => Real.exp (-ga t a * ‖x - c‖ ^ 2) * u x) x + (4 * ga t a ^ 2 * ‖x - c‖ ^ 2 - 6 * ga t a) * (Real.exp (-ga t a * ‖x - c‖ ^ 2) * u x) ^ 2 - Real.exp (-ga t a * ‖x - c‖ ^ 2) ^ 2 * gradSq u x = 0
  simp only [wE,wP,e] at S i ⊢
  --> S : Test fun x => g x * u x
  --> i : ∫ (x : Space), gradSq (fun x => g x * u x) x + … * (g x * u x) ^ 2 - g x ^ 2 * gradSq u x = 0
  --> ⊢ Integrable (fun x => gA t a * g x ^ 2 * (gradSq u x / 2 + (gz t a ^ 2 / 2 - gw t a + 3 * ga t a - 2 * ga t a ^ 2 * ‖x - c‖ ^ 2 - gz t a / ‖x - c‖) * u x ^ 2)) volume ∧ 0 ≤ (∫ (x : Space), gA t a * g x ^ 2 * (gradSq u x / 2 + (gz t a ^ 2 / 2 - gw t a + 3 * ga t a - 2 * ga t a ^ 2 * ‖x - c‖ ^ 2 - gz t a / ‖x - c‖) * u x ^ 2)) + gA t a * gw t a * (∫ (x : Space), f x * g x * u x) ^ 2
  refine ⟨by fun_prop,?_⟩
  --> ⊢ 0 ≤ (∫ (x : Space), gA t a * g x ^ 2 * (gradSq u x / 2 + (gz t a ^ 2 / 2 - gw t a + 3 * ga t a - 2 * ga t a ^ 2 * ‖x - c‖ ^ 2 - gz t a / ‖x - c‖) * u x ^ 2)) + gA t a * gw t a * (∫ (x : Space), f x * g x * u x) ^ 2
  have b:=h _ S
  --> b : (gw t a - gz t a ^ 2 / 2) * ∫ (x : Space), (g x * u x) ^ 2 ≤ (form₁ (fun x => -gz t a / ‖x - c‖) (fun x => g x * u x) fun x => g x * u x) + gw t a * (∫ (x : Space), f x * (g x * u x)) ^ 2
  rw [form₁_self (by fun_prop) S.trial] at b
  --> b : … ≤ ((∫ (x : Space), gradSq (fun x => g x * u x) x) / 2 + ∫ (x : Space), -gz t a / ‖x - c‖ * (g x * u x) ^ 2) + …
  have k:(∫ x,gA t a*g x^2*(gradSq u x/2+(gz t a^2/2-gw t a+3*ga t a-2*ga t a^2*‖x-c‖^2-gz t a/‖x-c‖)*u x^2))=gA t a*((∫ x,gradSq (fun x=>g x*u x) x)/2+(∫ x,-gz t a/‖x-c‖*(g x*u x)^2)-(gw t a-gz t a^2/2)*(∫ x,(g x*u x)^2)-0/2):=by
    rw [←i,←integral_div,←integral_div,←integral_const_mul,←integral_add,←integral_sub,←integral_sub,←integral_const_mul]
    --> ⊢ … = ∫ (a_1 : Space), gA t a * (gradSq (fun x => g x * u x) a_1 / 2 + -gz t a / ‖a_1 - c‖ * (g a_1 * u a_1) ^ 2 - (gw t a - gz t a ^ 2 / 2) * (g a_1 * u a_1) ^ 2 - (gradSq (fun x => g x * u x) a_1 + (4 * ga t a ^ 2 * ‖a_1 - c‖ ^ 2 - 6 * ga t a) * (g a_1 * u a_1) ^ 2 - g a_1 ^ 2 * gradSq u a_1) / 2)
    · congr 1;ext x;/-> x : Space  ⊢ … = gA t a * (gradSq (fun x => g x * u x) x / 2 + -gz t a / ‖x - c‖ * (g x * u x) ^ 2 - (gw t a - gz t a ^ 2 / 2) * (g x * u x) ^ 2 - (gradSq (fun x => g x * u x) x + (4 * ga t a ^ 2 * ‖x - c‖ ^ 2 - 6 * ga t a) * (g x * u x) ^ 2 - g x ^ 2 * gradSq u x) / 2) -/ ring
    --> ⊢ Integrable (fun a_1 => gradSq (fun x => g x * u x) a_1 / 2 + -gz t a / ‖a_1 - c‖ * (g a_1 * u a_1) ^ 2 - (gw t a - gz t a ^ 2 / 2) * (g a_1 * u a_1) ^ 2) volume
    all_goals fun_prop
  rw [k];simp only [mul_assoc (f _)]
  --> ⊢ 0 ≤ gA t a * ((((∫ (x : Space), gradSq (fun x => g x * u x) x) / 2 + ∫ (x : Space), -gz t a / ‖x - c‖ * (g x * u x) ^ 2) - (gw t a - gz t a ^ 2 / 2) * ∫ (x : Space), (g x * u x) ^ 2) - 0 / 2) + gA t a * gw t a * (∫ (x : Space), f x * (g x * u x)) ^ 2
  nlinarith [mul_le_mul_of_nonneg_left b h2.le]
end

-- Module P
section
open QM Numerics Finset
noncomputable def cC (t a:ℕ):Space:=!₂[cp t a 0,cp t a 1,cp t a 2]
noncomputable def gg (t a:ℕ) (r:ℝ):=(nZ a-gz t a*wE t a r)/r+wE t a r*wP t a r
noncomputable def ph (t:ℕ) (x:Space):=max (1/√(2*Real.pi*gs t)) <| ∑ a∈range 8,cq t a*softCoulomb (1/√(gs t+cv t a)) ‖x-cC t a‖
def Good (t:ℕ) (x:Space):=∑ a∈range 7,wE t a ‖x-cN a‖≤1 ∧ ∑ a∈range 7,gg t a ‖x-cN a‖-gl t*ph t x≤ge t
lemma sfe (m r):sf m r=softCoulomb m r:=by rw [softCoulomb_eq_boys,sf]
lemma dNe (a x y z):dN a x y z=‖!₂[x,y,z]-cN a‖:=by simp [dN,cN,EuclideanSpace.norm_eq,Fin.sum_univ_three]
lemma dCe (t a x y z):dC t a x y z=‖!₂[x,y,z]-cC t a‖:=by simp [dC,cC,EuclideanSpace.norm_eq,Fin.sum_univ_three]
lemma santi {m r s:ℝ} (hm:0 ≤ m) (h:0≤r) (k:r ≤ s):softCoulomb m s ≤ softCoulomb m r := …  -- left out, as it's much like another proof
section
variable (H:B.Facts) {t:ℕ} (ht:t<2)
include H ht
lemma emo {a} (ha:a<7) {l r:ℝ} (h:0≤l) (k:l≤r):wE t a r≤wE t a l:=by
  obtain ⟨h1,h2,-⟩:=H.1 t ht a ha
  --> h1 : 0 < ga t a;  h2 : 0 < gA t a
  simp only [wE,neg_mul];/-> ⊢ gA t a * Real.exp (-(ga t a * r ^ 2)) ^ 2 ≤ gA t a * Real.exp (-(ga t a * l ^ 2)) ^ 2 -/ gcongr
lemma gb {a} (ha:a<7) {l r h:ℝ} (l0:0≤l) (lr:l≤r) (rh:r≤h):gg t a r≤wB t a l h:=by
  obtain ⟨h1,h2,h3,-,-,h4,h5,-⟩:=H.1 t ht a ha
  --> h1 : 0 < ga t a;  h2 : 0 < gA t a;  h3 : 0 < gz t a;  h4 : 0 ≤ nZ a;  h5 : nZ a ≤ gz t a * gA t a
  have r0:=l0.trans lr
  --> r0 : 0 ≤ r
  have e1:=emo H ht ha l0 lr
  --> e1 : wE t a r ≤ wE t a l
  have e2:=emo H ht ha r0 rh
  --> e2 : wE t a h ≤ wE t a r
  unfold gg wB mx
  --> ⊢ (nZ a - gz t a * wE t a r) / r + wE t a r * wP t a r ≤ (if 1e-5 < l then max ((nZ a - gz t a * wE t a h) / l) ((nZ a - gz t a * wE t a h) / h) else 2 * ga t a * nZ a * h) + max (wE t a l * wP t a l) (wE t a h * wP t a l)
  apply add_le_add
  --> ⊢ (nZ a - gz t a * wE t a r) / r ≤ if 1e-5 < l then … else 2 * ga t a * nZ a * h
  · split_ifs with c
    --> c : 1e-5 < l
    --> ⊢ (nZ a - gz t a * wE t a r) / r ≤ max ((nZ a - gz t a * wE t a h) / l) ((nZ a - gz t a * wE t a h) / h)
    · have lp:0<l:=by linarith
      have rp:0<r:=by linarith
      trans (nZ a-gz t a*wE t a h)/r
      --> ⊢ (nZ a - gz t a * wE t a r) / r ≤ (nZ a - gz t a * wE t a h) / r
      · gcongr
      --> ⊢ (nZ a - gz t a * wE t a h) / r ≤ max ((nZ a - gz t a * wE t a h) / l) ((nZ a - gz t a * wE t a h) / h)
      rcases le_total 0 (nZ a-gz t a*wE t a h) with p|p
      --> p : 0 ≤ nZ a - gz t a * wE t a h
      · exact le_max_of_le_left (by gcongr)
      --> p : nZ a - gz t a * wE t a h ≤ 0
      · exact le_max_of_le_right (mul_le_mul_of_nonpos_left (inv_anti₀ rp rh) p)
    --> c : ¬1e-5 < l  ⊢ (nZ a - gz t a * wE t a r) / r ≤ 2 * ga t a * nZ a * h
    · trans 2*ga t a*nZ a*r
      swap;/-> ⊢ 2 * ga t a * nZ a * r ≤ 2 * ga t a * nZ a * h -/ gcongr
      --> ⊢ (nZ a - gz t a * wE t a r) / r ≤ 2 * ga t a * nZ a * r
      apply div_le_of_le_mul₀ r0 (by positivity)
      --> ⊢ nZ a - gz t a * wE t a r ≤ 2 * ga t a * nZ a * r * r
      have p:1-2*ga t a*r^2≤Real.exp (-ga t a*r^2)^2:=by nlinarith [Real.add_one_le_exp (-ga t a*r^2),sq_nonneg (Real.exp (-ga t a*r^2)-1)]
      unfold wE
      --> ⊢ nZ a - gz t a * (gA t a * Real.exp (-ga t a * r ^ 2) ^ 2) ≤ 2 * ga t a * nZ a * r * r
      nlinarith [mul_le_mul p h5 h4 (sq_nonneg _)]
  --> ⊢ wE t a r * wP t a r ≤ max (wE t a l * wP t a l) (wE t a h * wP t a l)
  · trans wE t a r*wP t a l
    --> ⊢ wE t a r * wP t a r ≤ wE t a r * wP t a l
    · unfold wE wP;/-> ⊢ gA t a * Real.exp (-ga t a * r ^ 2) ^ 2 * (gz t a ^ 2 / 2 - gw t a + 3 * ga t a - 2 * ga t a ^ 2 * r ^ 2) ≤ gA t a * Real.exp (-ga t a * r ^ 2) ^ 2 * (gz t a ^ 2 / 2 - gw t a + 3 * ga t a - 2 * ga t a ^ 2 * l ^ 2) -/ gcongr
    --> ⊢ wE t a r * wP t a l ≤ max (wE t a l * wP t a l) (wE t a h * wP t a l)
    rcases le_total 0 (wP t a l) with p|p
    --> p : 0 ≤ wP t a l
    · exact le_max_of_le_left (by nlinarith)
    --> p : wP t a l ≤ 0
    · exact le_max_of_le_right (by nlinarith)
lemma tr (p:Space) (d:ℕ):∀ x y z h,tree t d x y z h=0→|p 0-x|≤h→|p 1-y|≤h→|p 2-z|≤h→Good t p:=by
  induction d with
  --> ⊢ ∀ (x y z h : ℝ), tree t 0 x y z h = 0 → …
  | zero=>intro x y z h e;rw [tree] at e;/-> x y z h : ℝ;  e : (if 0 = 0 then 1 else if t1 t x y z (1.733 * h) ≤ 1 ∧ t2 t x y z (1.733 * h) ≤ ge t then 0 else ∑ i ∈ range 2, ∑ j ∈ range 2, ∑ k ∈ range 2, tree t (0 - 1) (x + (↑i - 0.5) * h) (y + (↑j - 0.5) * h) (z + (↑k - 0.5) * h) (h / 2)) = 0 -/ simp at e
  | succ d ih=>
    --> ih : ∀ (x y z h : ℝ), tree t d x y z h = 0 → |p.ofLp 0 - x| ≤ h → |p.ofLp 1 - y| ≤ h → |p.ofLp 2 - z| ≤ h → Good t p
    --> ⊢ ∀ (x y z h : ℝ), tree t (d + 1) x y z h = 0 → …
    intro x y z h e a b c
    --> x y z h : ℝ;  e : tree t (d + 1) x y z h = 0;  a : |p.ofLp 0 - x| ≤ h;  b : |p.ofLp 1 - y| ≤ h
    --> c : |p.ofLp 2 - z| ≤ h
    rw [tree,if_neg (by omega)] at e
    --> e : (if t1 t x y z (1.733 * h) ≤ 1 ∧ t2 t x y z (1.733 * h) ≤ ge t then 0 else ∑ i ∈ range 2, ∑ j ∈ range 2, ∑ k ∈ range 2, tree t (d + 1 - 1) (x + (↑i - 0.5) * h) (y + (↑j - 0.5) * h) (z + (↑k - 0.5) * h) (h / 2)) = 0
    split_ifs at e with k
    --> k : t1 t x y z (1.733 * h) ≤ 1 ∧ t2 t x y z (1.733 * h) ≤ ge t;  e : 0 = 0
    · have h0:0≤h:=(abs_nonneg _).trans a
      have n:‖p-!₂[x,y,z]‖≤1.733*h:=by
        apply le_of_sq_le_sq _ (by positivity)
        --> ⊢ ‖p - !₂[x, y, z]‖ ^ 2 ≤ (1.733 * h) ^ 2
        have s {v:ℝ} (q:|v|≤h):v^2≤h^2:=sq_le_sq' (abs_le.1 q).1 (abs_le.1 q).2
        simp [EuclideanSpace.real_norm_sq_eq,Fin.sum_univ_three]
        --> ⊢ (p.ofLp 0 - x) ^ 2 + (p.ofLp 1 - y) ^ 2 + (p.ofLp 2 - z) ^ 2 ≤ (1.733 * h) ^ 2
        nlinarith [s a,s b,s c,sq_nonneg h]
      have u (q):‖p-q‖≤‖!₂[x,y,z]-q‖+1.733*h:=by linarith [norm_sub_le_norm_sub_add_norm_sub p !₂[x,y,z] q]
      have l (q):max 0 (‖!₂[x,y,z]-q‖-1.733*h)≤‖p-q‖:=max_le (norm_nonneg _) (by linarith [norm_sub_le_norm_sub_add_norm_sub !₂[x,y,z] p q,norm_sub_rev p !₂[x,y,z]])
      simp only [t1,t2,dNe,dCe,sfe] at k
      --> k : ∑ x_1 ∈ range 7, wE t x_1 (max 0 (‖!₂[x, y, z] - cN x_1‖ - 1.733 * h)) ≤ 1 ∧ ∑ x_1 ∈ range 7, wB t x_1 (max 0 (‖!₂[x, y, z] - cN x_1‖ - 1.733 * h)) (‖!₂[x, y, z] - cN x_1‖ + 1.733 * h) - gl t * max (1 / √(2 * Real.pi * gs t)) (∑ x_1 ∈ range 8, cq t x_1 * softCoulomb (1 / √(gs t + cv t x_1)) (‖!₂[x, y, z] - cC t x_1‖ + 1.733 * h)) ≤ ge t
      refine ⟨le_trans (sum_le_sum fun i hi=>emo H ht (mem_range.1 hi) (le_max_left _ _) (l _)) k.1,le_trans (sub_le_sub (sum_le_sum fun i hi=>gb H ht (mem_range.1 hi) (le_max_left _ _) (l _) (u _)) ?_) k.2⟩
      --> ⊢ gl t * max (1 / √(2 * Real.pi * gs t)) (∑ x_1 ∈ range 8, cq t x_1 * softCoulomb (1 / √(gs t + cv t x_1)) (‖!₂[x, y, z] - cC t x_1‖ + 1.733 * h)) ≤ gl t * ph t p
      exact mul_le_mul_of_nonneg_left (max_le_max le_rfl <| sum_le_sum fun i hi=>mul_le_mul_of_nonneg_left (santi (by positivity) (norm_nonneg _) (u _)) (H.2.1 t ht i (mem_range.1 hi)).1) (H.2.2.1 t ht).1
    --> k : ¬(t1 t x y z (1.733 * h) ≤ 1 ∧ t2 t x y z (1.733 * h) ≤ ge t)
    --> e : ∑ i ∈ range 2, ∑ j ∈ range 2, ∑ k ∈ range 2, tree t (d + 1 - 1) (x + (↑i - 0.5) * h) (y + (↑j - 0.5) * h) (z + (↑k - 0.5) * h) (h / 2) = 0
    · have s {v w:ℝ} (q:|v-w|≤h):∃ i∈range 2,|v-(w+((i:ℕ)-0.5)*h)|≤h/2:=by
        rw [abs_le] at q
        --> q : -h ≤ v - w ∧ v - w ≤ h
        rcases le_total v w with o|o
        --> o : v ≤ w
        · refine ⟨0,by simp,abs_le.2 ⟨?_,?_⟩⟩<;>push_cast<;>linarith
        --> o : w ≤ v
        · refine ⟨1,by simp,abs_le.2 ⟨?_,?_⟩⟩<;>push_cast<;>linarith
      obtain ⟨i,hi,a⟩:=s a
      --> i : ℕ;  hi : i ∈ range 2;  a : |p.ofLp 0 - (x + (↑i - 0.5) * h)| ≤ h / 2
      obtain ⟨j,hj,b⟩:=s b
      --> j : ℕ;  hj : j ∈ range 2;  b : |p.ofLp 1 - (y + (↑j - 0.5) * h)| ≤ h / 2
      obtain ⟨k,hk,c⟩:=s c
      --> k : ℕ;  hk : k ∈ range 2;  c : |p.ofLp 2 - (z + (↑k - 0.5) * h)| ≤ h / 2
      simp only [sum_eq_zero_iff] at e
      --> e : ∀ i ∈ range 2, ∀ i_1 ∈ range 2, ∀ i_2 ∈ range 2, tree t (d + 1 - 1) (x + (↑i - 0.5) * h) (y + (↑i_1 - 0.5) * h) (z + (↑i_2 - 0.5) * h) (h / 2) = 0
      exact ih _ _ _ _ (e i hi j hj k hk) a b c
lemma good (p:Space):Good t p:=by
  obtain ⟨a,-,b,c,d⟩:=H.2.2.1 t ht
  --> a : 0 ≤ gl t;  b : ∑ a ∈ range 7, wE t a 4082 ≤ 1
  --> c : ∑ a ∈ range 7, (nZ a / 4082 + wE t a 4082 * wP t a 0) - gl t * (1 / √(2 * Real.pi * gs t)) ≤ ge t
  --> d : tree t 28 0 0 0 4096 = 0
  rcases le_total ‖p‖ 4096 with o|o
  --> o : ‖p‖ ≤ 4096
  · have s (k):|p k-0|≤4096:=by simpa using (PiLp.norm_apply_le p k).trans o
    exact tr H ht p _ _ _ _ _ d (s _) (s _) (s _)
  --> o : 4096 ≤ ‖p‖
  have f (i) (hi:i∈range 7):wE t i ‖p-cN i‖≤wE t i 4082 ∧ gg t i ‖p-cN i‖≤nZ i/4082+wE t i 4082*wP t i 0:=by
    obtain ⟨h1,h2,h3,h4,h5,h6,-,h7⟩:=H.1 t ht i (mem_range.1 hi)
    --> h1 : 0 < ga t i;  h2 : 0 < gA t i;  h3 : 0 < gz t i;  h4 : 0 ≤ gw t i
    --> h5 : gw t i ≤ 3 * gz t i ^ 2 / 8;  h6 : 0 ≤ nZ i;  h7 : dN i 0 0 0 ≤ 14
    rw [dNe,show (!₂[0,0,0]:Space)=0 by ext k;fin_cases k<;>rfl,zero_sub,norm_neg] at h7
    --> h7 : ‖cN i‖ ≤ 14
    have l:4082≤‖p-cN i‖:=by linarith [norm_sub_norm_le p (cN i)]
    generalize ‖p-cN i‖=r at *
    --> r : ℝ;  l : 4082 ≤ r  ⊢ wE t i r ≤ wE t i 4082 ∧ gg t i r ≤ nZ i / 4082 + wE t i 4082 * wP t i 0
    have e:=emo H ht (mem_range.1 hi) (by norm_num) l
    --> e : wE t i r ≤ wE t i 4082
    have z:0≤wE t i r:=by unfold wE;/-> ⊢ 0 ≤ gA t i * Real.exp (-ga t i * r ^ 2) ^ 2 -/ positivity
    refine ⟨e,add_le_add (div_le_div₀ h6 (by nlinarith) (by norm_num) l) (mul_le_mul_of_nonneg e ?_ z ?_)⟩
    --> ⊢ wP t i r ≤ wP t i 0
    all_goals unfold wP;nlinarith [sq_nonneg (ga t i*r)]
  have z:1/√(2*Real.pi*gs t)≤ph t p:=le_max_left _ _ --sum_nonneg fun i hi=>mul_nonneg (H.2.1 t ht i (mem_range.1 hi)).1 (softCoulomb_nonneg (by positivity) _)
  exact ⟨(sum_le_sum fun i hi=>(f i hi).1).trans b,by linarith [sum_le_sum fun i hi=>(f i hi).2,mul_le_mul_of_nonneg_left z a]⟩
end
end

-- Module Main
theorem Facts.B (h : _root_.Facts) : B.Facts :=
  ⟨h.1, h.2.1, h.2.2.1, h.2.2.2.1, h.2.2.2.2.1, h.2.2.2.2.2.1, trivial⟩
section
open QM Numerics Finset
@[fun_prop] lemma slowph (t):Slow (ph t):=by
  unfold ph;/-> ⊢ Slow fun x => max (1 / √(2 * Real.pi * gs t)) (∑ a ∈ range 8, cq t a * softCoulomb (1 / √(gs t + cv t a)) ‖x - cC t a‖) -/ fun_prop (disch:=positivity)
noncomputable def vv (t:ℕ) (x:Space):=gl t*ph t x-∑ a∈range 7,nZ a/‖x-cN a‖
lemma ons (H:B.Facts) {t} (ht:t<2) (x:Config 19) (hx:∀ i j,i≠j→x i≠x j):∑ i,ph t (x i)-cD t≤pairSum (fun r=>1/r) x:=by
  have s:=(H.2.2.1 t ht).2.1
  --> s : 0 < gs t
  have ex (a):∃ v:{v:ℝ//0<v},a∈range 8→v.1=cv t a:=by
    by_cases h:a∈range 8
    --> h : a ∈ range 8
    · exact ⟨⟨_,(H.2.1 t ht a (mem_range.1 h)).2⟩,fun _=>rfl⟩
    --> h : a ∉ range 8
    · exact ⟨⟨1,one_pos⟩,fun k=>(h k).elim⟩
  choose v hv using ex
  --> v : ℕ → { v // 0 < v };  hv : ∀ a ∈ range 8, ↑(v a) = cv t a
  let S:=1/√(2*Real.pi*gs t)
  let f:=fun i=>∑ a∈range 8,cq t a*softCoulomb (1/√(gs t+cv t a)) ‖x i-cC t a‖
  let c:Fin 19→ℝ:=fun i=>if S≤f i then 1 else 0
  have K:=(posKernel_rank_one fun p:Space×{v:ℝ//0<v}×ℝ=>p.2.2).mul (posKernel_cloud_coulomb (fun p:Space×{v:ℝ//0<v}×ℝ=>p.1) fun p=>p.2.1.2)
  --> K : PosKernel fun x y => x.2.2 * y.2.2 * softCoulomb (1 / √(↑x.2.1 + ↑y.2.1)) ‖x.1 - y.1‖
  have o:=K.onsager (fun i=>(x i,⟨_,s⟩,c i)) (range 8) (cq t) fun a=>(cC t a,v a,1)
  have z:softCoulomb (1/√(gs t+gs t)) 0=2*S:=by
    simp only [S]
    --> ⊢ softCoulomb (1 / √(gs t + gs t)) 0 = 2 * (1 / √(2 * Real.pi * gs t))
    rw [softCoulomb_zero,show 2*Real.pi*gs t=Real.pi*(gs t+gs t) by ring,Real.sqrt_mul Real.pi_pos.le];/-> ⊢ 2 * (1 / √(gs t + gs t)) / √Real.pi = 2 * (1 / (√Real.pi * √(gs t + gs t))) -/ ring
  simp +contextual only [hv,mul_one,one_mul,sub_self,norm_zero,z] at o
  --> o : ∑ x_1, (∑ x_2 ∈ range 8, cq t x_2 * (c x_1 * softCoulomb (1 / √(gs t + cv t x_2)) ‖x x_1 - cC t x_2‖) - c x_1 * c x_1 * (2 * S) / 2) - (∑ x ∈ range 8, ∑ x_1 ∈ range 8, cq t x * softCoulomb (1 / √(cv t x + cv t x_1)) ‖cC t x - cC t x_1‖ * cq t x_1) / 2 ≤ ∑ x_1, ∑ x_2 < x_1, c x_1 * c x_2 * softCoulomb (1 / √(gs t + gs t)) ‖x x_1 - x x_2‖
  have e (i):(∑ a∈range 8,cq t a*(c i*softCoulomb (1/√(gs t+cv t a)) ‖x i-cC t a‖))-c i*c i*(2*S)/2=ph t (x i)-S:=by
    change _=max S (f i)-S
    --> ⊢ … = max S (f i) - S
    simp only [c,max_def];/-> ⊢ ∑ x_1 ∈ range 8, cq t x_1 * ((if S ≤ f i then 1 else 0) * softCoulomb (1 / √(gs t + cv t x_1)) ‖x i - cC t x_1‖) - ((if S ≤ f i then 1 else 0) * if S ≤ f i then 1 else 0) * (2 * S) / 2 = (if S ≤ f i then f i else S) - S -/ split_ifs<;>simp [f]
  simp only [e] at o
  --> o : ∑ x_1, (ph t (x x_1) - S) - … ≤ …
  refine le_trans ?_ (o.trans (sum_le_sum fun i _=>sum_le_sum fun j hj=>?_))
  --> ⊢ ∑ i, ph t (x i) - cD t ≤ ∑ x_1, (ph t (x x_1) - S) - (∑ x ∈ range 8, ∑ x_1 ∈ range 8, cq t x * softCoulomb (1 / √(cv t x + cv t x_1)) ‖cC t x - cC t x_1‖ * cq t x_1) / 2
  · simp only [sum_sub_distrib,sum_const,card_univ,Fintype.card_fin,nsmul_eq_mul,Nat.cast_ofNat,cD,sfe,dCe,cC,S]
    linarith only []
  --> i : Fin 19;  x✝ : i ∈ univ;  j : Fin 19;  hj : j ∈ Iio i
  --> ⊢ c i * c j * softCoulomb (1 / √(gs t + gs t)) ‖x i - x j‖ ≤ (fun r => 1 / r) ‖x i - x j‖
  · have k:=softCoulomb_le (1/√(gs t+gs t)) (norm_sub_pos_iff.2 (hx i j (mem_Iio.1 hj).ne'))
    --> k : softCoulomb (1 / √(gs t + gs t)) ‖x i - x j‖ ≤ 1 / ‖x i - x j‖
    simp only [c];split_ifs
    --> h✝¹ : S ≤ f i;  h✝ : S ≤ f j
    --> ⊢ 1 * 1 * softCoulomb (1 / √(gs t + gs t)) ‖x i - x j‖ ≤ 1 / ‖x i - x j‖
    · simpa using k
    --> h✝¹ : S ≤ f i;  h✝ : ¬S ≤ f j
    --> ⊢ 1 * 0 * softCoulomb (1 / √(gs t + gs t)) ‖x i - x j‖ ≤ 1 / ‖x i - x j‖
    all_goals simp
lemma low (H:B.Facts) {t} (ht:t<2) (ψ) (h:(molecule 19 10 nuclei).IsState ψ):nuclearRepulsion nuclei+LL t≤(molecule 19 10 nuclei).energy ψ+(gl t-1)*mean (pairSum fun r=>1/r) ψ:=by
  choose! f f1 f2 f3 using fun a (ha:a∈range 7)=>loc H ht a (mem_range.1 ha)
  --> f : ℕ → Space → ℝ;  f1 : ∀ a ∈ range 7, Rapid (f a);  f2 : ∀ a ∈ range 7, ∫ (x : Space), f a x ^ 2 ≤ 1
  --> f3 : ∀ a ∈ range 7, ∀ (u : Space → ℝ), Test u → have I := fun x => wE t a ‖x - cN a‖ * (gradSq u x / 2 + (wP t a ‖x - cN a‖ - gz t a / ‖x - cN a‖) * u x ^ 2); Integrable I volume ∧ 0 ≤ (∫ (x : Space), I x) + gA t a * gw t a * (∫ (x : Space), f a x * u x) ^ 2
  have T:Test ψ:=⟨h.1,h.2.1⟩
  have V:Weight (vv t):=by unfold vv;/-> ⊢ Weight fun x => gl t * ph t x - ∑ a ∈ range 7, nZ a / ‖x - cN a‖ -/ fun_prop
  have w (a) (ha:a∈range 7):0≤gA t a*gw t a:=by
    obtain ⟨-,a,-,b,-⟩:=H.1 t ht a (mem_range.1 ha);/-> ha : a✝ ∈ range 7;  a : 0 < gA t a✝;  b : 0 ≤ gw t a✝  ⊢ 0 ≤ gA t a✝ * gw t a✝ -/ positivity
  have o (u) (hu:Test u):-ge t*∫ y,u y^2≤form₁ (vv t) u u+∑ a∈range 7,gA t a*gw t a*(∫ y,f a y*u y)^2:=by
    have s:=sum_nonneg fun a ha=>(f3 a ha u hu).2
    --> s : 0 ≤ ∑ i ∈ range 7, ((∫ (x : Space), (fun x => wE t i ‖x - cN i‖ * (gradSq u x / 2 + (wP t i ‖x - cN i‖ - gz t i / ‖x - cN i‖) * u x ^ 2)) x) + gA t i * gw t i * (∫ (x : Space), f i x * u x) ^ 2)
    have i:=fun a ha=>(f3 a ha u hu).1
    --> i : ∀ a ∈ range 7, Integrable (fun x => wE t a ‖x - cN a‖ * (gradSq u x / 2 + (wP t a ‖x - cN a‖ - gz t a / ‖x - cN a‖) * u x ^ 2)) volume
    rw [sum_add_distrib,←integral_finsetSum _ i] at s
    --> s : 0 ≤ ∫ (a : Space), ∑ i ∈ range 7, wE t i ‖a - cN i‖ * (gradSq u a / 2 + (wP t i ‖a - cN i‖ - gz t i / ‖a - cN i‖) * u a ^ 2) ∂volume + ∑ x ∈ range 7, gA t x * gw t x * (∫ (x_1 : Space), f x x_1 * u x_1) ^ 2
    have m:=integral_mono (g:=fun x=>gradSq u x/2+vv t x*u x^2+ge t*u x^2) (integrable_finsetSum _ i) (by fun_prop) (fun x=>by
      --> x : Space
      --> ⊢ ∑ i ∈ range 7, wE t i ‖x - cN i‖ * (gradSq u x / 2 + (wP t i ‖x - cN i‖ - gz t i / ‖x - cN i‖) * u x ^ 2) ≤ (fun x => gradSq u x / 2 + vv t x * u x ^ 2 + ge t * u x ^ 2) x
      obtain ⟨a,b⟩:=good H ht x
      --> a : ∑ a ∈ range 7, wE t a ‖x - cN a‖ ≤ 1;  b : ∑ a ∈ range 7, gg t a ‖x - cN a‖ - gl t * ph t x ≤ ge t
      have a:=mul_le_mul_of_nonneg_right a (show 0≤gradSq u x by unfold gradSq;/-> ⊢ 0 ≤ ∑ k, pd (unit k) u x ^ 2 -/ positivity)
      --> a : (∑ a ∈ range 7, wE t a ‖x - cN a‖) * gradSq u x ≤ 1 * gradSq u x
      have b:=mul_le_mul_of_nonneg_right b (sq_nonneg (u x))
      --> b : (∑ a ∈ range 7, gg t a ‖x - cN a‖ - gl t * ph t x) * u x ^ 2 ≤ ge t * u x ^ 2
      simp only [vv,gg,sum_range_succ,sum_range_zero] at a b ⊢
      --> a : (0 + wE t 0 ‖x - cN 0‖ + wE t 1 ‖x - cN 1‖ + wE t 2 ‖x - cN 2‖ + wE t 3 ‖x - cN 3‖ + wE t 4 ‖x - cN 4‖ + wE t 5 ‖x - cN 5‖ + wE t 6 ‖x - cN 6‖) * gradSq u x ≤ 1 * gradSq u x
      --> ⊢ (long)
      linear_combination a/2+b)
    --> m : ∫ (x : Space), ∑ i ∈ range 7, wE t i ‖x - cN i‖ * (gradSq u x / 2 + (wP t i ‖x - cN i‖ - gz t i / ‖x - cN i‖) * u x ^ 2) ∂volume ≤ ∫ (x : Space), gradSq u x / 2 + vv t x * u x ^ 2 + ge t * u x ^ 2 ∂volume
    rw [integral_add (by fun_prop) (by fun_prop),integral_add (by fun_prop) (by fun_prop),integral_div,integral_const_mul] at m
    --> m : … ≤ (∫ (a : Space), gradSq u a ∂volume) / 2 + ∫ (a : Space), vv t a * u a ^ 2 ∂volume + ge t * ∫ (a : Space), u a ^ 2 ∂volume
    rw [form₁_self V hu.trial];/-> ⊢ -ge t * ∫ (y : Space), u y ^ 2 ≤ ((∫ (x : Space), gradSq u x) / 2 + ∫ (x : Space), vv t x * u x ^ 2) + … -/ linarith
  have F:=fun s=>filling_squares (up:=10) s (by norm_num) h.2.2.1 T V f1 w o
  --> F : ∀ (s : ℕ), (↑(spinCount 19 10 s) * -ge t - ∑ a ∈ range 7, gA t a * gw t a * ∫ (y : Space), f a y ^ 2) * ∫ (x : Config 19), ψ x ^ 2 ≤ ∑ i with spin 10 i = s, ((∫ (x : Config 19), gradSqOf i ψ x) / 2 + ∫ (x : Config 19), vv t (x i) * ψ x ^ 2)
  have A:=add_spins (F 0) (F 1)
  --> A : ((↑(spinCount 19 10 0) * -ge t - ∑ a ∈ range 7, gA t a * gw t a * ∫ (y : Space), f a y ^ 2) * ∫ (x : Config 19), ψ x ^ 2) + (↑(spinCount 19 10 1) * -ge t - ∑ a ∈ range 7, gA t a * gw t a * ∫ (y : Space), f a y ^ 2) * ∫ (x : Config 19), ψ x ^ 2 ≤ ∑ i, ((∫ (x : Config 19), gradSqOf i ψ x) / 2 + ∫ (x : Config 19), vv t (x i) * ψ x ^ 2)
  have n:=sum_le_sum fun a ha=>mul_le_of_le_one_right (w a ha) (f2 a ha)
  --> n : ∑ i ∈ range 7, gA t i * gw t i * ∫ (x : Space), f i x ^ 2 ≤ ∑ i ∈ range 7, gA t i * gw t i
  have W:=(regular_molecule 19 10 nuclei).weight
  --> W : Weight (molecule 19 10 nuclei).potential
  have W2:Weight (pairSum (N:=19) fun r=>1/r):=by unfold pairSum;/-> ⊢ Weight fun x => ∑ i, ∑ j < i, (fun r => 1 / r) ‖x i - x j‖ -/ fun_prop
  have I (i:Fin 19) (_:i∈univ):Integrable fun x=>vv t (x i)*ψ x^2:=by unfold vv ph;/-> ⊢ Integrable (fun x => (gl t * max (1 / √(2 * Real.pi * gs t)) (∑ a ∈ range 8, cq t a * softCoulomb (1 / √(gs t + cv t a)) ‖x i - cC t a‖) - ∑ a ∈ range 7, nZ a / ‖x i - cN a‖) * ψ x ^ 2) volume -/ fun_prop (disch:=positivity)
  rw [sum_add_distrib,←integral_finsetSum _ I,h.2.2.2,show spinCount 19 10 0=10 from rfl,show spinCount 19 10 1=9 from rfl] at A
  --> A : (↑10 * -ge t - …) * 1 + (↑9 * -ge t - …) * 1 ≤ ∑ x, (∫ (x_1 : Config 19), gradSqOf x ψ x_1) / 2 + ∫ (a : Fin 19 → Space), ∑ i, vv t (a i) * ψ a ^ 2
  have m:=integral_mono_ae (g:=fun x=>(molecule 19 10 nuclei).potential x*ψ x^2+(gl t-1)*(pairSum (fun r=>1/r) x*ψ x^2)+(gl t*cD t-nuclearRepulsion nuclei)*ψ x^2) (integrable_finsetSum _ I) (by fun_prop) (by
    --> ⊢ (fun a => ∑ i, vv t (a i) * ψ a ^ 2) ≤ᵐ[volume] fun x => (molecule 19 10 nuclei).potential x * ψ x ^ 2 + (gl t - 1) * (pairSum (fun r => 1 / r) x * ψ x ^ 2) + (gl t * cD t - nuclearRepulsion nuclei) * ψ x ^ 2
    filter_upwards [ae_distinct] with x hx
    --> x : Fin 19 → Space;  hx : ∀ (i j : Fin 19), i ≠ j → x i ≠ x j  ⊢ ∑ i, vv t (x i) * ψ x ^ 2 ≤ …
    obtain ⟨l,s,-⟩:=H.2.2.1 t ht
    --> l : 0 ≤ gl t;  s : 0 < gs t
    have d:=ons H ht x hx
    --> d : ∑ i, ph t (x i) - cD t ≤ pairSum (fun r => 1 / r) x
    have e:(molecule 19 10 nuclei).potential x=pairSum (fun r=>1/r) x-∑ i,∑ a∈range 7,nZ a/‖x i-cN a‖+nuclearRepulsion nuclei:=by
      simp only [molecule,coulomb,nuc,sum_nucleiOf,sum_sub_distrib,pairSum,cN]
    simp only [←sum_mul,e,vv,sum_sub_distrib,←mul_sum]
    --> ⊢ (gl t * ∑ i, ph t (x i) - ∑ x_1, ∑ a ∈ range 7, nZ a / ‖x x_1 - cN a‖) * ψ x ^ 2 ≤ (pairSum (fun r => 1 / r) x - ∑ x_1, ∑ a ∈ range 7, nZ a / ‖x x_1 - cN a‖ + nuclearRepulsion nuclei) * ψ x ^ 2 + … + …
    linear_combination mul_le_mul_of_nonneg_left d (mul_nonneg l (sq_nonneg (ψ x))))
  --> m : ∫ (x : Fin 19 → Space), ∑ i, vv t (x i) * ψ x ^ 2 ≤ ∫ (x : Fin 19 → Space), (molecule 19 10 nuclei).potential x * ψ x ^ 2 + (gl t - 1) * (pairSum (fun r => 1 / r) x * ψ x ^ 2) + (gl t * cD t - nuclearRepulsion nuclei) * ψ x ^ 2
  rw [integral_add (by fun_prop) (by fun_prop),integral_add (by fun_prop) (by fun_prop),integral_const_mul,integral_const_mul,h.2.2.2] at m
  --> m : … ≤ ((∫ (a : Fin 19 → Space), (molecule 19 10 nuclei).potential a * ψ a ^ 2) + (gl t - 1) * ∫ (a : Fin 19 → Space), pairSum (fun r => 1 / r) a * ψ a ^ 2) + … * 1
  rw [energy_eq W T.trial]
  --> ⊢ nuclearRepulsion nuclei + LL t ≤ (∑ i, (∫ (x : Config 19), gradSqOf i ψ x) / (2 * (molecule 19 10 nuclei).mass i) + ∫ (x : Fin 19 → Space), (molecule 19 10 nuclei).potential x * ψ x ^ 2) + …
  simp only [show ∀ i,(molecule 19 10 nuclei).mass i=1 from fun _=>rfl,mul_one,mean,LL]
  --> ⊢ nuclearRepulsion nuclei + (-19 * ge t - 2 * ∑ a ∈ range 7, gA t a * gw t a - gl t * cD t) ≤ (∑ x, (∫ (x_1 : Config 19), gradSqOf x ψ x_1) / 2 + …) + (gl t - 1) * ∫ (x : Fin 19 → Space), pairSum (fun r => 1 / r) x * ψ x ^ 2
  push_cast at A
  --> A : (10 * -ge t - …) * 1 + (9 * -ge t - …) * 1 ≤ …
  linarith only [A,m,n]
lemma fin (H:B.Facts):quantity∈Set.Icc LO (HI-0.0001):=by
  obtain ⟨-,a,b,c,d⟩:=H.2.2.2.2.2.1
  --> a : gl 0 = 0;  b : 1 < gl 1;  c : UU + (gl 1 - 1) * LO ≤ LL 1;  d : UU - (HI - 1e-4) ≤ LL 0
  refine (regular_molecule 19 10 nuclei).groundValue_mem_of_tilt (upp H) (sub_pos.2 b) one_pos (fun ψ h=>?_) fun ψ h=>?_
  --> ψ : (Fin 19 → Space) → ℝ;  h : (molecule 19 10 nuclei).IsState ψ
  --> ⊢ nuclearRepulsion nuclei + UU + (gl 1 - 1) * LO ≤ (molecule 19 10 nuclei).energy ψ + (gl 1 - 1) * mean (pairSum fun r => 1 / r) ψ
  · linarith [low H one_lt_two ψ h]
  --> ψ : (Fin 19 → Space) → ℝ;  h : (molecule 19 10 nuclei).IsState ψ
  --> ⊢ nuclearRepulsion nuclei + UU - 1 * (HI - 1e-4) ≤ (molecule 19 10 nuclei).energy ψ - 1 * mean (pairSum fun r => 1 / r) ψ
  · have k:=low H two_pos ψ h
    --> k : nuclearRepulsion nuclei + LL 0 ≤ (molecule 19 10 nuclei).energy ψ + (gl 0 - 1) * mean (pairSum fun r => 1 / r) ψ
    rw [a] at k;/-> k : nuclearRepulsion nuclei + LL 0 ≤ (molecule 19 10 nuclei).energy ψ + (0 - 1) * mean (pairSum fun r => 1 / r) ψ -/ linarith
theorem main : Facts → Claim (5.455) ∧ ¬Claim (82.128) := by
  intro h
  --> h : Facts
  obtain ⟨a,b⟩:=fin h.B
  --> a : LO ≤ quantity;  b : quantity ≤ HI - 1e-4
  unfold LO at a;unfold HI at b;unfold Claim
  --> a : 5.455 ≤ quantity;  b : quantity ≤ 82.128 - 1e-4  ⊢ 5.455 ≤ quantity ∧ ¬82.128 ≤ quantity
  constructor<;>linarith
end
```
